# Energy of the cluster Li₃H₃ in a distorted geometry: bounds proved in Lean

## Problem

I want rigorous lower and upper bounds on the ground-state energy of the cluster Li₃H₃ in a distorted geometry, in hartree. It has 12 electrons, whose total spin is free. The Hamiltonian is the nonrelativistic Coulomb one, with fixed point nuclei, and the energy includes their repulsion. The Lean file below gives their positions in bohr.

## Result

The exact value is between -71.298 and 9.854.

## The claim in Lean 4

```lean
import Mathlib

open MeasureTheory

abbrev Space := EuclideanSpace ℝ (Fin 3)

/-- `N` quantum particles: their masses, their potential energy, and a condition on their wave function. -/
structure Particles (N : ℕ) where
  mass : Fin N → ℝ
  potential : (Fin N → Space) → ℝ
  Allowed : ((Fin N → Space) → ℝ) → Prop

def Particles.IsState {N : ℕ} (S : Particles N) (ψ : (Fin N → Space) → ℝ) : Prop :=
  ContDiff ℝ (⊤ : ℕ∞) ψ ∧ HasCompactSupport ψ ∧ S.Allowed ψ ∧ ∫ x, ψ x ^ 2 = 1

noncomputable def kinetic {N : ℕ} (mass : Fin N → ℝ) (ψ : (Fin N → Space) → ℝ)
    (x : Fin N → Space) : ℝ :=
  ∑ i, ∑ k, fderiv ℝ ψ x (Pi.single i (EuclideanSpace.single k 1)) ^ 2 / (2 * mass i)

noncomputable def Particles.energy {N : ℕ} (S : Particles N) (ψ : (Fin N → Space) → ℝ) : ℝ :=
  ∫ x, (kinetic S.mass ψ x + S.potential x * ψ x ^ 2)

noncomputable def Particles.groundEnergy {N : ℕ} (S : Particles N) : ℝ :=
  sInf (S.energy '' {ψ | S.IsState ψ})

/-- The Pauli principle for electrons, of which the first `up` have spin up and the rest spin down. -/
def Pauli {N : ℕ} (up : ℕ) (ψ : (Fin N → Space) → ℝ) : Prop :=
  ∀ i j : Fin N, i ≠ j → (i.val < up ↔ j.val < up) → ∀ x, ψ (x ∘ Equiv.swap i j) = -ψ x

/-- The Coulomb energy of electrons at `x`, among nuclei given as (charge, position). -/
noncomputable def coulomb {N : ℕ} (nuclei : List (ℝ × Space)) (x : Fin N → Space) : ℝ :=
  ∑ i, ((∑ j ∈ Finset.Iio i, 1 / ‖x i - x j‖) - (nuclei.map fun n => n.1 / ‖x i - n.2‖).sum)

/-- The Coulomb repulsion of the nuclei, with each pair counted once. -/
noncomputable def nuclearRepulsion : List (ℝ × Space) → ℝ
  | [] => 0
  | n :: rest => (rest.map fun m => n.1 * m.1 / ‖n.2 - m.2‖).sum + nuclearRepulsion rest

/-- `N` electrons, `up` of them with spin up, among fixed nuclei. -/
noncomputable def molecule (N up : ℕ) (nuclei : List (ℝ × Space)) : Particles N where
  mass _ := 1
  potential x := coulomb nuclei x + nuclearRepulsion nuclei
  Allowed := Pauli up

/-- The same particles, with a further condition on their wave function. -/
def Particles.restrict {N : ℕ} (S : Particles N) (P : ((Fin N → Space) → ℝ) → Prop) : Particles N :=
  { S with Allowed := fun ψ => S.Allowed ψ ∧ P ψ }

/-- The same particles, with `V` added to their potential energy. -/
def Particles.perturb {N : ℕ} (S : Particles N) (V : (Fin N → Space) → ℝ) : Particles N :=
  { S with potential := fun x => S.potential x + V x }

/-- The energy levels, by the min-max principle. They are counted from 0, with multiplicity. -/
noncomputable def Particles.level {N : ℕ} (S : Particles N) (k : ℕ) : ℝ :=
  sInf {E | ∃ ψ : Fin (k + 1) → (Fin N → Space) → ℝ, ∀ c : Fin (k + 1) → ℝ, ∑ a, c a ^ 2 = 1 →
    S.IsState (∑ a, c a • ψ a) ∧ S.energy (∑ a, c a • ψ a) ≤ E}

noncomputable def mean {N : ℕ} (f ψ : (Fin N → Space) → ℝ) : ℝ :=
  ∫ x, f x * ψ x ^ 2

/-- The value of `A` in the ground state, or its least value if there are several: the lower limit of
`A ψ` as the energy of `ψ` tends to the lowest. -/
noncomputable def Particles.groundValue {N : ℕ} (S : Particles N) (A : ((Fin N → Space) → ℝ) → ℝ) : ℝ :=
  sSup {a | ∃ ε > 0, ∀ ψ, S.IsState ψ → S.energy ψ ≤ S.groundEnergy + ε → a ≤ A ψ}

noncomputable def nuclei : List (ℝ × Space) :=
  [(3, !₂[2.209, -1.043, -0.266]), (3, !₂[-0.002, 2.922, 3.861]), (3, !₂[-1.925, -2.156, 1.34]),
   (1, !₂[-1.284, 1.74, -6.76]), (1, !₂[-0.255, 2.804, -6.77]), (1, !₂[0.692, -3.714, -1.273])]

noncomputable def quantity : ℝ :=
  (molecule 12 6 nuclei).groundEnergy

def Claim (bound : ℝ) : Prop :=
  bound ≤ quantity
```

No numerical facts are assumed, so `Facts` below is just `True`.

## Proof

Comments that start with `-->` or `/->` are Lean's own output: what is new in the first goal and its hypotheses before the next tactic, apart from very long entries. In them, … is a subterm that hasn't changed since that goal or hypothesis was last shown.

```lean
set_option maxHeartbeats 4000000
noncomputable section
open Filter Topology
def pp (t:ℝ) := (max t 0)^2
lemma ppd (t:ℝ) : HasDerivAt pp (2*max t 0) t := …  -- left out, as it's proved elsewhere
@[fun_prop] lemma ppc : ContDiff ℝ 1 pp := by
 refine contDiff_one_iff_deriv.2 ⟨fun t=>(ppd t).differentiableAt,?_⟩
 rw [funext fun t=>(ppd t).deriv]; fun_prop
def G (z r s:ℝ) := z*pp (1-(s/r)^4)/s
def H (z r s:ℝ) := 8*z*max (1-(s/r)^4) 0*s^3/r^4+G z r s
def A (z r s:ℝ) := (3*G z r s-H z r s-(G z r s*s)^2)/2
lemma Gd (z r s:ℝ) (h:0<s) : HasDerivAt (G z r) (-H z r s/s) s := by
 refine ((((ppd _).comp s ((((hasDerivAt_id' s).div_const r).fun_pow 4).const_sub 1)).const_mul z).div (hasDerivAt_id' s) h.ne').congr_deriv ?_
 --> ⊢ (z * (2 * max (1 - (s / r) ^ 4) 0 * -(↑4 * (s / r) ^ (4 - 1) * (1 / r))) * s - z * (pp ∘ fun x => 1 - (x / r) ^ 4) s * 1) / s ^ 2 = -H z r s / s
 simp only [H,G,Function.comp,pp]; generalize max (1-(s/r)^4) 0=m
 --> m : ℝ
 --> ⊢ (z * (2 * m * -(↑4 * (s / r) ^ (4 - 1) * (1 / r))) * s - z * m ^ 2 * 1) / s ^ 2 = -(8 * z * m * s ^ 3 / r ^ 4 + z * m ^ 2 / s) / s
 norm_num; field_simp; /-> ⊢ z * m * (-(2 * 4 * s ^ 4 / r ^ 4) - m) = z * m * (-m + -(s ^ 4 * 8 / r ^ 4)) -/ ring
lemma out (z:ℝ) {r s:ℝ} (h:0<r) (k:r≤ s) : G z r s=0 ∧ A z r s=0 := by
 have : 1≤(s/r)^4 := one_le_pow₀ ((one_le_div h).2 k)
 simp [A,H,G,pp,this]
lemma inn (z:ℝ) {r s:ℝ} (h:0<s) (k:s<r) : A z r s=z/s-6*z*s^3/r^4+5*z*s^7/r^8-z^2*(1-(s/r)^4)^4/2 := by
 have p:=h.trans k
 --> p : 0 < r
 have : (s/r)^4≤1 := pow_le_one₀ (by positivity) ((div_le_one p).2 k.le)
 simp only [A,H,G,pp,max_eq_left (sub_nonneg.2 this)]; field_simp; /-> ⊢ z * (r ^ 4 - s ^ 4) * (r ^ 8 * (3 * (r ^ 4 - s ^ 4) - (s ^ 4 * 8 + (r ^ 4 - s ^ 4))) - z * s * (r ^ 4 - s ^ 4) ^ 3) = z * (r ^ 8 * 2 * (r ^ 4 * (r ^ 4 - s ^ 4 * 6) + s ^ 8 * 5) - z * s * (r ^ 4 - s ^ 4) ^ 4) -/ ring
lemma far (z d r q s t:ℝ) (h:s<r) (k:d≤ s+t) (c:0≤z ∧ 0<q ∧ 0<d ∧ r+q≤d) : z/t-A z q t≤z/d+z*s/d^2+z*s^2/d^2/(d-r) := by
 obtain ⟨a,b,c,e⟩:=c
 --> a : 0 ≤ z;  b : 0 < q;  c : 0 < d;  e : r + q ≤ d
 rw [(out z b (by linarith)).2,sub_zero]
 --> ⊢ z / t ≤ z / d + z * s / d ^ 2 + z * s ^ 2 / d ^ 2 / (d - r)
 have : 0<d-s := by linarith
 calc _ ≤ z/(d-s) := by gcongr; /-> ⊢ d - s ≤ t -/ linarith
  _ = z/d+z*s/d^2+z*s^2/d^2/(d-s) := by field_simp; /-> ⊢ z * d ^ 2 = z * ((d - s) * (d + s) + s ^ 2) -/ ring
  _ ≤ _ := by gcongr; /-> ⊢ 0 < d - r -/ linarith
lemma far2 (z r d s:ℝ) (h:d≤ s) (c:0≤z ∧ 0<r ∧ r≤d) : z/s-A z r s≤z/d := by
 rw [(out z c.2.1 (c.2.2.trans h)).2,sub_zero]
 --> ⊢ z / s ≤ z / d
 exact div_le_div_of_nonneg_left c.1 (c.2.1.trans_le c.2.2) h
def Z : Fin 6→ℝ := ![3, 3, 3, 1, 1, 1]
def R : Fin 6→ℝ := ![2, 2, 2, 7/10, 7/10, 1]
def P : Fin 6→Space := ![!₂[2.209, -1.043, -0.266],!₂[-0.002, 2.922, 3.861],!₂[-1.925, -2.156, 1.34],!₂[-1.284, 1.74, -6.76],!₂[-0.255, 2.804, -6.77],!₂[0.692, -3.714, -1.273]]
def D : Fin 6→Fin 6→ℝ := ![![0, 1227/200, 1143/250, 7881/1000, 1987/250, 404/125], ![1227/200, 0, 2993/500, 10763/1000, 5317/500, 4209/500], ![1143/250, 2993/500, 0, 9011/1000, 2413/250, 1003/250], ![7881/1000, 10763/1000, 9011/1000, 0, 37/25, 998/125], ![1987/250, 5317/500, 2413/250, 37/25, 0, 4289/500], ![404/125, 4209/500, 1003/250, 998/125, 4289/500, 0]]
lemma geo (s:Fin 6→ℝ) (p:∀a,0<s a) (h:∀a b,D a b≤ s a+s b) : ∑a,(Z a/s a-A (Z a) (R a) (s a))≤(3381/500) := by
 rw [Fin.sum_univ_six]
 change (3/s 0-A 3 (2) (s 0))+(3/s 1-A 3 (2) (s 1))+(3/s 2-A 3 (2) (s 2))+(1/s 3-A 1 (7/10) (s 3))+(1/s 4-A 1 (7/10) (s 4))+(1/s 5-A 1 (1) (s 5))≤_
 rcases lt_or_ge (s 0) (2) with k|k0
 · have w (s:ℝ) (l:0≤ s) (u:s≤2) : 0≤-9*s^16/131072 + 9*s^12/2048 - 27*s^8/256 + 15*s^7/256 + 9*s^4/8 - 9*s^3/8 - … (the rest is mostly numbers)
lemma Zp (a) : 0<Z a := by fin_cases a <;> norm_num [Z]
lemma Rp (a) : 0<R a := by fin_cases a <;> norm_num [R]
lemma DP (a b) : D a b≤‖P a-P b‖ := by
 rw [EuclideanSpace.norm_eq]; apply Real.le_sqrt_of_sq_le
 --> ⊢ D a b ^ 2 ≤ ∑ i, ‖(P a - P b).ofLp i‖ ^ 2
 fin_cases a <;> fin_cases b <;> simp [D,P,Fin.sum_univ_three] <;> norm_num
lemma RD (a b) (h:a≠b) : R a+R b≤D a b := by
 fin_cases a <;> fin_cases b <;> first | exact absurd rfl h | norm_num [R,D]
abbrev X := Fin 12→Space
instance : (volume:Measure X).IsAddHaarMeasure := Measure.pi.isAddHaarMeasure _
def v (i:Fin 12) (k:Fin 3) : X := Pi.single i (EuclideanSpace.single k 1)
def ss (e:ℝ) (a) (y:Space) := √(∑k,(y k-P a k)^2+e)
lemma sp {e:ℝ} (h:0<e) (a y) : 0<ss e a y := by unfold ss; /-> ⊢ 0 < √(∑ k, (y.ofLp k - (P a).ofLp k) ^ 2 + e) -/ positivity
lemma s0 (a y) : ss 0 a y=‖y-P a‖ := by simp [ss,EuclideanSpace.norm_eq]
def F (e k) (y:Space) := ∑a,G (Z a) (R a) (ss e a y)*(y k-P a k)
def F' (e k) (y:Space) := ∑a,(G (Z a) (R a) (ss e a y)-H (Z a) (R a) (ss e a y)*((y k-P a k)^2/ss e a y^2))
lemma Fc {e:ℝ} (h:0<e) (i k) : ContDiff ℝ 1 fun x:X=>F e k (x i) := by
 have c (a) : ContDiff ℝ 1 fun x:X=>ss e a (x i) := ContDiff.sqrt (by fun_prop) (fun x=>by positivity)
 refine ContDiff.sum fun a _=>ContDiff.mul (ContDiff.div ?_ (c a) fun x=>(sp h _ _).ne') (by fun_prop)
 --> a : Fin 6;  x✝ : a ∈ Finset.univ  ⊢ ContDiff ℝ 1 fun x => Z a * pp (1 - (ss e a (x i) / R a) ^ 4)
 exact contDiff_const.mul (ppc.comp (contDiff_const.sub (((c a).div_const _).pow 4)))
lemma Fd {e:ℝ} (h:0<e) (i k x) : fderiv ℝ (fun x:X=>F e k (x i)) x (v i k)=F' e k (x i) := by
 rw [←((Fc h i k).differentiable (by simp) x).lineDeriv_eq_fderiv]
 --> ⊢ lineDeriv ℝ (fun x => F e k (x i)) x (v i k) = F' e k (x i)
 refine HasDerivAt.deriv (HasDerivAt.fun_sum fun a _=>?_)
 --> a : Fin 6;  x✝ : a ∈ Finset.univ
 --> ⊢ HasDerivAt (fun t => G (Z a) (R a) (ss e a ((x + t • v i k) i)) * (((x + t • v i k) i).ofLp k - (P a).ofLp k)) (G (Z a) (R a) (ss e a (x i)) - H (Z a) (R a) (ss e a (x i)) * (((x i).ofLp k - (P a).ofLp k) ^ 2 / ss e a (x i) ^ 2)) 0
 have c (l) : HasDerivAt (fun t:ℝ=>(x+t•v i k) i l-P a l) (v i k i l) 0 :=
  ((hasDerivAt_mul_const _).const_add (x i l)).sub_const _
 have d : HasDerivAt (fun t:ℝ=>ss e a ((x+t•v i k) i)) ((x i k-P a k)/ss e a (x i)) 0 := by
  refine (((HasDerivAt.fun_sum (u:=Finset.univ) fun l _=>(c l).fun_pow 2).add_const e).sqrt (by positivity)).congr_deriv ?_
  --> ⊢ (∑ i_1, ↑2 * (((x + 0 • v i k) i).ofLp i_1 - (P a).ofLp i_1) ^ (2 - 1) * (v i k i).ofLp i_1) / (2 * √(∑ i_1, (((x + 0 • v i k) i).ofLp i_1 - (P a).ofLp i_1) ^ 2 + e)) = ((x i).ofLp k - (P a).ofLp k) / ss e a (x i)
  simp [v,ss,mul_div_mul_left]
 refine (((Gd (Z a) (R a) _ (sp h a ((x+(0:ℝ)•v i k) i))).comp (0:ℝ) d).mul (c k)).congr_deriv ?_
 --> ⊢ -H (Z a) (R a) (ss e a ((x + 0 • v i k) i)) / ss e a ((x + 0 • v i k) i) * (((x i).ofLp k - (P a).ofLp k) / ss e a (x i)) * (((x + 0 • v i k) i).ofLp k - (P a).ofLp k) + (G (Z a) (R a) ∘ fun t => ss e a ((x + t • v i k) i)) 0 * (v i k i).ofLp k = G (Z a) (R a) (ss e a (x i)) - …
 simp [v]; /-> ⊢ -H (Z a) (R a) (ss e a (x i)) / ss e a (x i) * … * ((x i).ofLp k - (P a).ofLp k) + G (Z a) (R a) (ss e a (x i)) = … -/ ring
def W (e y) := ∑a,Z a/ss e a y
lemma Wp (e y) : 0≤W e y := Finset.sum_nonneg fun a _=>div_nonneg (Zp a).le (Real.sqrt_nonneg _)
lemma pt {e:ℝ} (h:0<e) (y) : W e y≤(3381/500)+∑k,(F' e k y-F e k y^2)/2 := by
 have n (a) : ‖y-P a‖≤ ss e a y := by rw [←s0]; unfold ss; /-> ⊢ √(∑ k, (y.ofLp k - (P a).ofLp k) ^ 2 + 0) ≤ √(∑ k, (y.ofLp k - (P a).ofLp k) ^ 2 + e) -/ gcongr
 have t (a b) : D a b≤ ss e a y+ss e b y := by
  linarith [n a,n b,DP a b,norm_sub_le_norm_sub_add_norm_sub (P a) y (P b),norm_sub_rev y (P a)]
 have g:=geo _ (sp h · y) t
 --> g : ∑ a, (Z a / ss e a y - A (Z a) (R a) (ss e a y)) ≤ 3381 / 500
 have q (k) : F e k y^2=∑a,G (Z a) (R a) (ss e a y)^2*(y k-P a k)^2 := by
  rw [F,sq,Finset.sum_mul_sum]; refine Finset.sum_congr rfl fun a _=>?_
  --> a : Fin 6;  x✝ : a ∈ Finset.univ
  --> ⊢ ∑ j, G (Z a) (R a) (ss e a y) * (y.ofLp k - (P a).ofLp k) * (G (Z j) (R j) (ss e j y) * (y.ofLp k - (P j).ofLp k)) = …
  rw [Fintype.sum_eq_single a]; /-> ⊢ … * (G (Z a) (R a) (ss e a y) * (y.ofLp k - (P a).ofLp k)) = … -/ ring
  --> ⊢ ∀ (x : Fin 6), x ≠ a → … * (G (Z x) (R x) (ss e x y) * (y.ofLp k - (P x).ofLp k)) = 0
  intro b hb
  --> b : Fin 6;  hb : b ≠ a  ⊢ … * (G (Z b) (R b) (ss e b y) * (y.ofLp k - (P b).ofLp k)) = 0
  rcases le_total (R a) (ss e a y) with u|u
  --> u : R a ≤ ss e a y
  · simp [(out _ (Rp a) u).1]
  --> u : ss e a y ≤ R a
  · simp [(out (s:=ss e b y) _ (Rp b) (by linarith [t b a,RD b a hb])).1]
 suffices ∑a,A (Z a) (R a) (ss e a y)≤∑k,(F' e k y-F e k y^2)/2 by
  --> this : ∑ a, A (Z a) (R a) (ss e a y) ≤ ∑ k, (F' e k y - F e k y ^ 2) / 2
  rw [Finset.sum_sub_distrib] at g; unfold W; /-> g : ∑ x, Z x / ss e x y - ∑ x, A (Z x) (R x) (ss e x y) ≤ 3381 / 500  ⊢ ∑ a, Z a / ss e a y ≤ 3381 / 500 + ∑ k, (F' e k y - F e k y ^ 2) / 2 -/ linarith
 simp only [q,F',←Finset.sum_sub_distrib,Finset.sum_div]
 --> ⊢ ∑ a, A (Z a) (R a) (ss e a y) ≤ ∑ x, ∑ i, (G (Z i) (R i) (ss e i y) - H (Z i) (R i) (ss e i y) * ((y.ofLp x - (P i).ofLp x) ^ 2 / ss e i y ^ 2) - G (Z i) (R i) (ss e i y) ^ 2 * (y.ofLp x - (P i).ofLp x) ^ 2) / 2
 rw [Finset.sum_comm]; refine Finset.sum_le_sum fun a _=>?_
 --> a : Fin 6;  x✝ : a ∈ Finset.univ
 --> ⊢ A (Z a) (R a) (ss e a y) ≤ ∑ x, (G (Z a) (R a) (ss e a y) - H (Z a) (R a) (ss e a y) * ((y.ofLp x - (P a).ofLp x) ^ 2 / ss e a y ^ 2) - G (Z a) (R a) (ss e a y) ^ 2 * (y.ofLp x - (P a).ofLp x) ^ 2) / 2
 have p:=sp h a y
 --> p : 0 < ss e a y
 have z:=Zp a
 --> z : 0 < Z a
 have u : ∑k,(y k-P a k)^2≤ ss e a y^2 := by rw [ss,Real.sq_sqrt (by positivity)]; /-> ⊢ ∑ k, (y.ofLp k - (P a).ofLp k) ^ 2 ≤ ∑ k, (y.ofLp k - (P a).ofLp k) ^ 2 + e -/ linarith
 have w : 0≤H (Z a) (R a) (ss e a y) := by unfold H G pp; /-> ⊢ 0 ≤ 8 * Z a * max (1 - (ss e a y / R a) ^ 4) 0 * ss e a y ^ 3 / R a ^ 4 + Z a * max (1 - (ss e a y / R a) ^ 4) 0 ^ 2 / ss e a y -/ positivity
 have b:=mul_le_mul_of_nonneg_left ((div_le_one (by positivity)).2 u) w
 --> b : H (Z a) (R a) (ss e a y) * ((∑ k, (y.ofLp k - (P a).ofLp k) ^ 2) / ss e a y ^ 2) ≤ H (Z a) (R a) (ss e a y) * 1
 have c:=mul_le_mul_of_nonneg_left u (sq_nonneg (G (Z a) (R a) (ss e a y)))
 --> c : G (Z a) (R a) (ss e a y) ^ 2 * ∑ k, (y.ofLp k - (P a).ofLp k) ^ 2 ≤ G (Z a) (R a) (ss e a y) ^ 2 * ss e a y ^ 2
 simp only [Fin.sum_univ_three,A] at b c ⊢
 --> b : H (Z a) (R a) (ss e a y) * (((y.ofLp 0 - (P a).ofLp 0) ^ 2 + (y.ofLp 1 - (P a).ofLp 1) ^ 2 + (y.ofLp 2 - (P a).ofLp 2) ^ 2) / ss e a y ^ 2) ≤ H (Z a) (R a) (ss e a y) * 1
 --> c : G (Z a) (R a) (ss e a y) ^ 2 * ((y.ofLp 0 - (P a).ofLp 0) ^ 2 + (y.ofLp 1 - (P a).ofLp 1) ^ 2 + (y.ofLp 2 - (P a).ofLp 2) ^ 2) ≤ …
 --> ⊢ (long)
 linear_combination b/2+c/2
abbrev K := kinetic (fun _:Fin 12=>1)
section
variable {f:X→ℝ} (c:ContDiff ℝ 1 f) (s:HasCompactSupport f)
include c s
lemma i1 {g:X→ℝ} (h:Continuous g) : Integrable fun x=>g x*f x :=
 (h.mul c.continuous).integrable_of_hasCompactSupport s.mul_left
lemma i2 {g:X→ℝ} (h:Continuous g) : Integrable fun x=>g x*f x^2 := by
 simpa [sq,mul_assoc] using i1 c s (h.mul c.continuous)
omit s in
lemma dc (w) : Continuous fun x=>fderiv ℝ f x w := (c.continuous_fderiv (by simp)).clm_apply continuous_const
lemma i3 (w) : Integrable fun x=>fderiv ℝ f x w^2 := by
 simp only [sq]; /-> ⊢ Integrable (fun x => (fderiv ℝ f x) w * (fderiv ℝ f x) w) volume -/ exact ((dc c w).mul (dc c w)).integrable_of_hasCompactSupport (s.fderiv_apply ℝ w).mul_left
lemma iK : Integrable (K f) := integrable_finsetSum _ fun _ _=>integrable_finsetSum _ fun _ _=>(i3 c s _).div_const _
lemma ibp {g:X→ℝ} (h:ContDiff ℝ 1 g) (w) : ∃b:X→ℝ,Integrable b ∧ ∫x,b x=0 ∧ ∀x,(fderiv ℝ g x w-g x^2)/2*f x^2≤fderiv ℝ f x w^2/(2*1)+b x := by
 have C : ContDiff ℝ 1 (g*f*f) := (h.mul c).mul c
 have S : HasCompactSupport (g*f*f) := s.mul_left
 have I : Integrable _ (volume:Measure X) := (dc C w).integrable_of_hasCompactSupport (S.fderiv_apply ℝ w)
 --> I : Integrable (fun x => (fderiv ℝ (g * f * f) x) w) volume
 refine ⟨_,I.div_const 2,?_,fun x=>?_⟩
 --> ⊢ ∫ (x : X), (fderiv ℝ (g * f * f) x) w / 2 = 0
 · have := integral_mul_fderiv_eq_neg_fderiv_mul_of_integrable (μ:=volume) (f:=fun _:X=>(1:ℝ)) (g:=g*f*f) (v:=w) (by simp) (I.const_mul 1) (i1 C S continuous_const) (by intros; fun_prop) (fun x _=>C.differentiable (by simp) x)
   --> this : ∫ (x : X), 1 * (fderiv ℝ (g * f * f) x) w = -∫ (x : X), (fderiv ℝ (fun x => 1) x) w * (g * f * f) x
   simpa [integral_div] using this
 --> x : X
 --> ⊢ ((fderiv ℝ g x) w - g x ^ 2) / 2 * f x ^ 2 ≤ (fderiv ℝ f x) w ^ 2 / (2 * 1) + (fderiv ℝ (g * f * f) x) w / 2
 · have d:=(c.differentiable (by simp) x).hasFDerivAt
   --> d : HasFDerivAt f (fderiv ℝ f x) x
   rw [(((h.differentiable (by simp) x).hasFDerivAt.mul d).mul d).fderiv]
   --> ⊢ … ≤ (fderiv ℝ f x) w ^ 2 / (2 * 1) + ((g * f) x • fderiv ℝ f x + f x • (g x • fderiv ℝ f x + f x • fderiv ℝ g x)) w / 2
   simp; /-> ⊢ … ≤ (fderiv ℝ f x) w ^ 2 / 2 + (g x * f x * (fderiv ℝ f x) w + (f x * (g x * (fderiv ℝ f x) w) + f x * (f x * (fderiv ℝ g x) w))) / 2 -/ nlinarith [sq_nonneg (fderiv ℝ f x w+g x*f x)]
lemma iW {e:ℝ} (h:0<e) : Integrable fun x=>(∑i,W e (x i))*f x^2 :=
 i2 c s (continuous_finsetSum _ fun i _=>continuous_finsetSum _ fun a _=>continuous_const.div (by unfold ss; fun_prop) fun x=>(sp h _ _).ne')
lemma reg (n:∫x,f x^2=1) {e:ℝ} (h:0<e) : ∫x,(∑i,W e (x i))*f x^2≤12*(3381/500)+∫x,K f x := by
 choose b I z l using fun i k=>ibp c s (Fc h i k) (v i k)
 --> b : Fin 12 → Fin 3 → X → ℝ;  I : ∀ (i : Fin 12) (k : Fin 3), Integrable (b i k) volume
 --> z : ∀ (i : Fin 12) (k : Fin 3), ∫ (x : X), b i k x = 0
 --> l : ∀ (i : Fin 12) (k : Fin 3) (x : X), ((fderiv ℝ (fun x => F e k (x i)) x) (v i k) - F e k (x i) ^ 2) / 2 * f x ^ 2 ≤ (fderiv ℝ f x) (v i k) ^ 2 / (2 * 1) + b i k x
 have J (i) := integrable_finsetSum Finset.univ fun k _=>I i k
 --> J : ∀ (i : Fin 12), Integrable (fun a => ∑ i_1, b i i_1 a) volume
 have L := integrable_finsetSum Finset.univ fun i _=>J i
 --> L : Integrable (fun a => ∑ i, ∑ i_1, b i i_1 a) volume
 have M := i2 c s (continuous_const (y:=12*(3381/500)))
 --> M : Integrable (fun x => 12 * (3381 / 500) * f x ^ 2) volume
 refine (integral_mono (iW c s h) (M.add ((iK c s).add L)) fun x=>?_).trans_eq ?_
 --> x : X
 --> ⊢ (∑ i, W e (x i)) * f x ^ 2 ≤ ((fun x => 12 * (3381 / 500) * f x ^ 2) + (K f + fun a => ∑ i, ∑ i_1, b i i_1 a)) x
 · have u (i) : W e (x i)*f x^2≤(3381/500)*f x^2+∑k,(fderiv ℝ f x (v i k)^2/(2*1)+b i k x) := by
    grw [pt h]; rw [add_mul,Finset.sum_mul]
    --> ⊢ 3381 / 500 * f x ^ 2 + ∑ i_1, (F' e i_1 (x i) - F e i_1 (x i) ^ 2) / 2 * f x ^ 2 ≤ …
    exact add_le_add le_rfl (Finset.sum_le_sum fun k _=>by simpa only [Fd h] using l i k x)
   rw [Finset.sum_mul]; refine (Finset.sum_le_sum fun i _=>u i).trans_eq ?_
   --> ⊢ ∑ i, (3381 / 500 * f x ^ 2 + ∑ k, ((fderiv ℝ f x) (v i k) ^ 2 / (2 * 1) + b i k x)) = …
   simp [Finset.sum_add_distrib,K,kinetic,v,mul_assoc]
 --> ⊢ ∫ (x : X), ((fun x => 12 * (3381 / 500) * f x ^ 2) + (K f + fun a => ∑ i, ∑ i_1, b i i_1 a)) x = …
 · rw [integral_add' M ((iK c s).add L),integral_add' (iK c s) L,integral_const_mul,n,integral_finsetSum _ fun i _=>J i]
   --> ⊢ 12 * (3381 / 500) * 1 + ((∫ (a : Fin 12 → Space), K f a) + ∑ i, ∫ (a : X), ∑ i_1, b i i_1 a ∂volume) = …
   simp [fun i=>integral_finsetSum Finset.univ fun k _=>I i k,z]
end
lemma cou (x:X) : coulomb nuclei x=(∑i,∑j∈Finset.Iio i,1/‖x i-x j‖)-∑i,W 0 (x i) := by
 rw [coulomb,Finset.sum_sub_distrib]; simp only [W,s0]; /-> ⊢ ∑ x_1, ∑ j < x_1, 1 / ‖x x_1 - x j‖ - ∑ x_1, (List.map (fun n => n.1 / ‖x x_1 - n.2‖) nuclei).sum = ∑ x_1, ∑ j < x_1, 1 / ‖x x_1 - x j‖ - ∑ i, ∑ x_1, Z x_1 / ‖x i - P x_1‖ -/ rfl
lemma nr : (9.847)≤nuclearRepulsion nuclei ∧ nuclearRepulsion nuclei≤(9.853) := by
 have u (a b) : ‖P a-P b‖≤D a b+1/1000 := by
  rw [EuclideanSpace.norm_eq,Real.sqrt_le_iff]
  --> ⊢ 0 ≤ D a b + 1 / 1000 ∧ ∑ i, ‖(P a - P b).ofLp i‖ ^ 2 ≤ (D a b + 1 / 1000) ^ 2
  fin_cases a <;> fin_cases b <;> simp [D,P,Fin.sum_univ_three] <;> norm_num
 have w (a b) (d:ℝ) (h:D a b=d) (p:0<d) : 1/(d+1/1000)≤‖P a-P b‖⁻¹ ∧ ‖P a-P b‖⁻¹≤1/d := by
  subst h; rw [one_div (_+_),one_div (D a b)]; /-> p : 0 < D a b  ⊢ (D a b + 1 / 1000)⁻¹ ≤ ‖P a - P b‖⁻¹ ∧ ‖P a - P b‖⁻¹ ≤ (D a b)⁻¹ -/ exact ⟨inv_anti₀ (p.trans_le (DP a b)) (u a b),inv_anti₀ p (DP a b)⟩
 rw [show nuclei=[(3,P 0),(3,P 1),(3,P 2),(1,P 3),(1,P 4),(1,P 5)] from rfl]
 --> ⊢ 9.847 ≤ nuclearRepulsion [(3, P 0), (3, P 1), (3, P 2), (1, P 3), (1, P 4), (1, P 5)] ∧ nuclearRepulsion [(3, P 0), (3, P 1), (3, P 2), (1, P 3), (1, P 4), (1, P 5)] ≤ 9.853
 simp only [nuclearRepulsion,List.map,List.sum_cons,List.sum_nil]
 constructor
 --> ⊢ 9.847 ≤ 3 * 3 / ‖P 0 - P 1‖ + (3 * 3 / ‖P 0 - P 2‖ + (3 * 1 / ‖P 0 - P 3‖ + (3 * 1 / ‖P 0 - P 4‖ + (3 * 1 / ‖P 0 - P 5‖ + 0)))) + (3 * 3 / ‖P 1 - P 2‖ + (3 * 1 / ‖P 1 - P 3‖ + (3 * 1 / ‖P 1 - P 4‖ + (3 * 1 / ‖P 1 - P 5‖ + 0))) + (3 * 1 / ‖P 2 - P 3‖ + (3 * 1 / ‖P 2 - P 4‖ + (3 * 1 / ‖P 2 - P 5‖ + 0)) + (1 * 1 / ‖P 3 - P 4‖ + (1 * 1 / ‖P 3 - P 5‖ + 0) + (1 * 1 / ‖P 4 - P 5‖ + 0 + (0 + 0)))))
 · linear_combination 9*(w 0 1 (1227/200) rfl (by norm_num)).1+9*(w 0 2 (1143/250) rfl (by norm_num)).1+9*(w 1 2 (2993/500) rfl (by norm_num)).1+3*(w 0 3 (7881/1000) rfl (by norm_num)).1+3*(w 1 3 (10763/1000) rfl (by norm_num)).1+3*(w 2 3 (9011/1000) rfl (by norm_num)).1+3*(w 0 4 (1987/250) rfl (by norm_num)).1+3*(w 1 4 (5317/500) rfl (by norm_num)).1+3*(w 2 4 (2413/250) rfl (by norm_num)).1+1*(w 3 4 (37/25) rfl (by norm_num)).1+3*(w 0 5 (404/125) rfl (by norm_num)).1+3*(w 1 5 (4209/500) rfl (by norm_num)).1+3*(w 2 5 (1003/250) rfl (by norm_num)).1+1*(w 3 5 (998/125) rfl (by norm_num)).1+1*(w 4 5 (4289/500) rfl (by norm_num)).1
 --> ⊢ 3 * 3 / ‖P 0 - P 1‖ + (3 * 3 / ‖P 0 - P 2‖ + (3 * 1 / ‖P 0 - P 3‖ + (3 * 1 / ‖P 0 - P 4‖ + (3 * 1 / ‖P 0 - P 5‖ + 0)))) + (3 * 3 / ‖P 1 - P 2‖ + (3 * 1 / ‖P 1 - P 3‖ + (3 * 1 / ‖P 1 - P 4‖ + (3 * 1 / ‖P 1 - P 5‖ + 0))) + (3 * 1 / ‖P 2 - P 3‖ + (3 * 1 / ‖P 2 - P 4‖ + (3 * 1 / ‖P 2 - P 5‖ + 0)) + (1 * 1 / ‖P 3 - P 4‖ + (1 * 1 / ‖P 3 - P 5‖ + 0) + (1 * 1 / ‖P 4 - P 5‖ + 0 + (0 + 0))))) ≤ 9.853
 · linear_combination 9*(w 0 1 (1227/200) rfl (by norm_num)).2+9*(w 0 2 (1143/250) rfl (by norm_num)).2+9*(w 1 2 (2993/500) rfl (by norm_num)).2+3*(w 0 3 (7881/1000) rfl (by norm_num)).2+3*(w 1 3 (10763/1000) rfl (by norm_num)).2+3*(w 2 3 (9011/1000) rfl (by norm_num)).2+3*(w 0 4 (1987/250) rfl (by norm_num)).2+3*(w 1 4 (5317/500) rfl (by norm_num)).2+3*(w 2 4 (2413/250) rfl (by norm_num)).2+1*(w 3 4 (37/25) rfl (by norm_num)).2+3*(w 0 5 (404/125) rfl (by norm_num)).2+3*(w 1 5 (4209/500) rfl (by norm_num)).2+3*(w 2 5 (1003/250) rfl (by norm_num)).2+1*(w 3 5 (998/125) rfl (by norm_num)).2+1*(w 4 5 (4289/500) rfl (by norm_num)).2
abbrev M := molecule 12 6 nuclei
lemma en (f) : M.energy f=∫x,K f x+(coulomb nuclei x+nuclearRepulsion nuclei)*f x^2 := rfl
lemma low (f) (h:M.IsState f) : (-71.298)≤M.energy f := by
 obtain ⟨c',s,-,n⟩:=h
 --> c' : ContDiff ℝ (↑⊤) f;  s : HasCompactSupport f;  n : ∫ (x : Fin 12 → Space), f x ^ 2 = 1
 have c : ContDiff ℝ 1 f := c'.of_le (by simp)
 let E (x) := K f x+(coulomb nuclei x+nuclearRepulsion nuclei)*f x^2
 change _≤∫x,E x
 --> ⊢ -71.298 ≤ ∫ (x : Fin 12 → Space), E x
 by_cases I:Integrable E
 swap
 --> I : ¬Integrable E volume
 · rw [integral_undef I]; /-> ⊢ -71.298 ≤ 0 -/ norm_num
 --> I : Integrable E volume
 have J:=i2 c s (continuous_const (y:=(9.847)))
 --> J : Integrable (fun x => 9.847 * f x ^ 2) volume
 let q:=K f+(fun x=>(9.847)*f x^2)-E
 have Q : Integrable q := ((iK c s).add J).sub I
 let w (e) (x:X) := (∑i,W e (x i))*f x^2
 have wp (e x) : 0≤w e x := mul_nonneg (Finset.sum_nonneg fun _ _=>Wp _ _) (sq_nonneg _)
 have l (x) : q x≤w 0 x := by
  have : 0≤(∑i,∑j∈Finset.Iio i,1/‖x i-x j‖)*f x^2 := by positivity
  simp only [q,w,E,cou,Pi.add_apply,Pi.sub_apply]
  --> ⊢ K f x + 9.847 * f x ^ 2 - (K f x + (∑ i, ∑ j < i, 1 / ‖x i - x j‖ - ∑ i, W 0 (x i) + nuclearRepulsion nuclei) * f x ^ 2) ≤ (∑ i, W 0 (x i)) * f x ^ 2
  linarith [mul_le_mul_of_nonneg_right nr.1 (sq_nonneg (f x))]
 have ae : ∀ᵐx:X,∀i a,x i≠P a := ae_all_iff.2 fun i=>ae_all_iff.2 fun a=>Measure.ae_eval_ne (fun _:Fin 12=>(volume:Measure Space)) i (P a)
 have T : Tendsto (fun e=>∫x,min (q x) (w e x)) (𝓝[>]0) (𝓝 (∫x,min (q x) (w 0 x))) := by
  refine tendsto_integral_filter_of_dominated_convergence (fun x=>‖q x‖) ?_ ?_ Q.norm ?_
  --> ⊢ ∀ᶠ (n : ℝ) in 𝓝[>] 0, AEStronglyMeasurable (fun x => min (q x) (w n x)) volume
  · filter_upwards [self_mem_nhdsWithin] with e h using (Q.inf (iW c s h)).1
  --> ⊢ ∀ᶠ (n : ℝ) in 𝓝[>] 0, ∀ᵐ (a : Fin 12 → Space), ‖min (q a) (w n a)‖ ≤ ‖q a‖
  · refine .of_forall fun e=>.of_forall fun x=>?_
    --> e : ℝ;  x : Fin 12 → Space  ⊢ ‖min (q x) (w e x)‖ ≤ ‖q x‖
    rcases le_total (q x) (w e x) with h|h
    --> h : q x ≤ w e x
    · rw [min_eq_left h]
    --> h : w e x ≤ q x
    · rw [min_eq_right h]; /-> ⊢ ‖w e x‖ ≤ ‖q x‖ -/ exact abs_le_abs_of_nonneg (wp e x) h
  --> ⊢ ∀ᵐ (a : Fin 12 → Space), Tendsto (fun n => min (q a) (w n a)) (𝓝[>] 0) (𝓝 (min (q a) (w 0 a)))
  · filter_upwards [ae] with x h
    --> x : Fin 12 → Space;  h : ∀ (i : Fin 12) (a : Fin 6), x i ≠ P a
    --> ⊢ Tendsto (fun n => min (q x) (w n x)) (𝓝[>] 0) (𝓝 (min (q x) (w 0 x)))
    refine tendsto_const_nhds.min (Tendsto.mul_const _ (tendsto_finsetSum _ fun i _=>tendsto_finsetSum _ fun a _=>tendsto_const_nhds.div ?_ ?_))
    --> i : Fin 12;  x✝¹ : i ∈ Finset.univ;  a : Fin 6;  x✝ : a ∈ Finset.univ
    --> ⊢ Tendsto (fun n => ss n a (x i)) (𝓝[>] 0) (𝓝 (ss 0 a (x i)))
    · exact (show Continuous fun e=>ss e a (x i) by unfold ss; fun_prop).continuousWithinAt
    --> i : Fin 12;  x✝¹ : i ∈ Finset.univ;  a : Fin 6;  x✝ : a ∈ Finset.univ  ⊢ ss 0 a (x i) ≠ 0
    · simpa [s0,sub_eq_zero] using h i a
 have B:=le_of_tendsto (b:=12*(3381/500)+∫x,K f x) T (by
  --> ⊢ ∀ᶠ (c : ℝ) in 𝓝[>] 0, ∫ (x : Fin 12 → Space), min (q x) (w c x) ≤ 12 * (3381 / 500) + ∫ (x : Fin 12 → Space), K f x
  filter_upwards [self_mem_nhdsWithin] with e h
  --> e : ℝ;  h : e ∈ Set.Ioi 0
  --> ⊢ ∫ (x : Fin 12 → Space), min (q x) (w e x) ≤ 12 * (3381 / 500) + ∫ (x : Fin 12 → Space), K f x
  exact (integral_mono (Q.inf (iW c s h)) (iW c s h) inf_le_right).trans (reg c s n h))
 --> B : ∫ (x : Fin 12 → Space), min (q x) (w 0 x) ≤ 12 * (3381 / 500) + ∫ (x : Fin 12 → Space), K f x
 simp only [min_eq_left (l _)] at B
 --> B : ∫ (x : Fin 12 → Space), q x ≤ 12 * (3381 / 500) + ∫ (x : Fin 12 → Space), K f x
 unfold q at B
 --> B : ∫ (x : Fin 12 → Space), ((K f + fun x => 9.847 * f x ^ 2) - E) x ≤ …
 rw [integral_sub' ((iK c s).add J) I,integral_add' (iK c s) J,integral_const_mul,n] at B
 --> B : (∫ (a : Fin 12 → Space), K f a) + 9.847 * 1 - ∫ (a : Fin 12 → Space), E a ≤ …
 linarith
lemma seed [Fintype (Equiv.Perm (Fin 12))] : ∃f:X→ℝ,ContDiff ℝ (⊤:ℕ∞) f ∧ HasCompactSupport f ∧ Pauli 6 f ∧ (∃x,f x≠0) ∧ ∀x,f x≠0→∀i j,i≠j→1≤‖x i-x j‖ := by
 let p:X:=fun i=>EuclideanSpace.single 0 (3*(i.val:ℝ))
 have d (i j) (h:i≠j) : 3≤dist (p i) (p j) := by
  have : 1≤|(i.val:ℝ)-j.val| := Nat.pairwise_one_le_dist (Fin.val_ne_of_ne h)
  simpa [p,Real.dist_eq,←mul_sub] using this
 let b:ContDiffBump p:=⟨1/2,1,by norm_num,by norm_num⟩
 have B (x:X) (h:b x≠0) (i) : dist (x i) (p i)<1 :=
  (dist_le_pi_dist x p i).trans_lt (not_le.1 fun k=>h (b.zero_of_le_dist k))
 let f (x:X):ℝ:=∑σ:Equiv.Perm (Fin 12),((σ.sign:ℤ):ℝ)*b (x∘σ)
 have S (x) (h:f x≠0) : ∃σ:Equiv.Perm (Fin 12),∀i,dist (x i) (p (σ i))<1 := by
  obtain ⟨σ,-,k⟩:=Finset.exists_ne_zero_of_sum_ne_zero h
  --> σ : Equiv.Perm (Fin 12);  k : ↑↑(Equiv.Perm.sign σ) * ↑b (x ∘ ⇑σ) ≠ 0
  exact ⟨σ.symm,fun i=>by simpa using B _ (right_ne_zero_of_mul k) (σ.symm i)⟩
 refine ⟨f,ContDiff.sum fun σ _=>contDiff_const.mul (b.contDiff.comp (contDiff_pi.2 fun i=>contDiff_apply ℝ Space (σ i))),?_,?_,⟨p,?_⟩,?_⟩
 --> ⊢ HasCompactSupport f
 · refine .of_support_subset_isCompact (isCompact_closedBall 0 (‖p‖+1)) fun x h=>?_
   --> x : X;  h : x ∈ Function.support f  ⊢ x ∈ Metric.closedBall 0 (‖p‖ + 1)
   obtain ⟨σ,k⟩:=S x h
   --> σ : Equiv.Perm (Fin 12);  k : ∀ (i : Fin 12), dist (x i) (p (σ i)) < 1
   rw [mem_closedBall_zero_iff,pi_norm_le_iff_of_nonneg (by positivity)]
   --> ⊢ ∀ (i : Fin 12), ‖x i‖ ≤ ‖p‖ + 1
   intro i; simp only [dist_eq_norm] at k
   --> i : Fin 12;  k : ∀ (i : Fin 12), ‖x i - p (σ i)‖ < 1
   linarith [k i,norm_le_pi_norm p (σ i),norm_sub_norm_le (x i) (p (σ i))]
 --> ⊢ Pauli 6 f
 · intro i j h _ x
   --> i j : Fin 12;  h : i ≠ j;  a✝ : ↑i < 6 ↔ ↑j < 6;  x : Fin 12 → Space
   --> ⊢ f (x ∘ ⇑(Equiv.swap i j)) = -f x
   simp only [f]; rw [←Finset.sum_neg_distrib]
   --> ⊢ ∑ σ, ↑↑(Equiv.Perm.sign σ) * ↑b ((x ∘ ⇑(Equiv.swap i j)) ∘ ⇑σ) = ∑ x_1, -(↑↑(Equiv.Perm.sign x_1) * ↑b (x ∘ ⇑x_1))
   refine Fintype.sum_equiv (Equiv.mulLeft (Equiv.swap i j)) _ _ fun σ=>?_
   --> σ : Equiv.Perm (Fin 12)
   --> ⊢ … = -(↑↑(Equiv.Perm.sign ((Equiv.mulLeft (Equiv.swap i j)) σ)) * ↑b (x ∘ ⇑((Equiv.mulLeft (Equiv.swap i j)) σ)))
   simp [h,Function.comp_assoc]
 --> ⊢ f p ≠ 0
 · simp only [f]; rw [Fintype.sum_eq_single 1]
   --> ⊢ ↑↑(Equiv.Perm.sign 1) * ↑b (p ∘ ⇑1) ≠ 0
   · simp [b.one_of_mem_closedBall (Metric.mem_closedBall_self b.rIn_pos.le)]
   --> ⊢ ∀ (x : Equiv.Perm (Fin 12)), x ≠ 1 → ↑↑(Equiv.Perm.sign x) * ↑b (p ∘ ⇑x) = 0
   · intro σ h; by_contra k
     --> σ : Equiv.Perm (Fin 12);  h : σ ≠ 1;  k : ¬↑↑(Equiv.Perm.sign σ) * ↑b (p ∘ ⇑σ) = 0  ⊢ False
     refine h (Equiv.ext fun i=>?_); by_contra u
     --> i : Fin 12;  u : ¬σ i = 1 i
     have : dist (p (σ i)) (p i)<1 := B _ (right_ne_zero_of_mul k) i
     linarith [d (σ i) i u]
 --> ⊢ ∀ (x : X), f x ≠ 0 → ∀ (i j : Fin 12), i ≠ j → 1 ≤ ‖x i - x j‖
 · intro x h i j u
   --> x : X;  h : f x ≠ 0;  i j : Fin 12;  u : i ≠ j
   obtain ⟨σ,k⟩:=S x h
   --> σ : Equiv.Perm (Fin 12);  k : ∀ (i : Fin 12), dist (x i) (p (σ i)) < 1
   rw [←dist_eq_norm]
   --> ⊢ 1 ≤ dist (x i) (x j)
   linarith [k i,k j,d _ _ (σ.injective.ne u),dist_triangle4 (p (σ i)) (x i) (x j) (p (σ j)),dist_comm (x i) (p (σ i))]
lemma upp : ∃f,M.IsState f ∧ M.energy f<(9.854) := by
 obtain ⟨f,c',s,p,⟨y,hy⟩,d⟩:=seed
 --> f : X → ℝ;  c' : ContDiff ℝ (↑⊤) f;  s : HasCompactSupport f;  p : Pauli 6 f
 --> d : ∀ (x : X), f x ≠ 0 → ∀ (i j : Fin 12), i ≠ j → 1 ≤ ‖x i - x j‖;  y : X;  hy : f y ≠ 0
 have c : ContDiff ℝ 1 f := c'.of_le (by simp)
 have I : Integrable fun x=>f x^2 := by simpa using i2 c s (continuous_const (y:=1))
 have N : 0<∫x,f x^2 := integral_pos_of_integrable_nonneg_nonzero (x:=y) (c.continuous.pow 2) I (fun x=>sq_nonneg _) (pow_ne_zero 2 hy)
 let r (t:ℝ):ℝ:=(∑i:Fin 12,∑j∈Finset.Iio i,t)+(9.853)
 let B (t:ℝ):=t^2*(∫x,K f x)/(∫x,f x^2)+r t
 have ev : ∀ᶠt in 𝓝 0,B t<(9.854) := (show Continuous B by unfold B r; fun_prop).continuousAt.eventually_lt continuousAt_const (by norm_num [B,r])
 obtain ⟨t,tp,ht⟩:=ev.exists_gt
 --> t : ℝ;  tp : 0 < t;  ht : B t < 9.854
 obtain ⟨a,ha⟩ : ∃a:ℝ,a^2=t^Module.finrank ℝ X/∫x,f x^2 := ⟨_,Real.sq_sqrt (by positivity)⟩
 have sc (g:X→ℝ) : ∫x,a^2*g (t•x)=(∫x,g x)/∫x,f x^2 := by
  rw [integral_const_mul,Measure.integral_comp_smul,ha,abs_of_pos (by positivity),smul_eq_mul]; /-> ⊢ (t ^ Module.finrank ℝ X / ∫ (x : X), f x ^ 2) * ((t ^ Module.finrank ℝ X)⁻¹ * ∫ (x : X), g x) = … -/ field_simp
 have k (x) : K (fun x=>a*f (t•x)) x=a^2*(t^2*K f (t•x)) := by
  have h : HasFDerivAt (fun x=>a*f (t•x)) _ x := ((c.differentiable (by simp) _).hasFDerivAt.comp x ((hasFDerivAt_id x).const_smul t)).const_mul a
  --> h : HasFDerivAt (fun x => a * f (t • x)) (a • fderiv ℝ f ((t • id) x) ∘SL (t • ContinuousLinearMap.id ℝ (Fin 12 → Space))) x
  simp [K,kinetic,h.fderiv,Finset.mul_sum,mul_pow,mul_div_assoc]
 refine ⟨fun x=>a*f (t•x),⟨by fun_prop,(s.comp_smul tp.ne').mul_left,?_,?_⟩,?_⟩
 --> ⊢ M.Allowed fun x => a * f (t • x)
 · intro i j h u x
   --> i j : Fin 12;  h : i ≠ j;  u : ↑i < 6 ↔ ↑j < 6;  x : Fin 12 → Space
   --> ⊢ (fun x => a * f (t • x)) (x ∘ ⇑(Equiv.swap i j)) = -(fun x => a * f (t • x)) x
   exact (congrArg (a*·) (p i j h u (t•x))).trans (mul_neg _ _)
 --> ⊢ ∫ (x : Fin 12 → Space), (fun x => a * f (t • x)) x ^ 2 = 1
 · simp only [mul_pow]; /-> ⊢ ∫ (x : Fin 12 → Space), a ^ 2 * f (t • x) ^ 2 = 1 -/ rw [sc (f ·^2),div_self N.ne']
 --> ⊢ (M.energy fun x => a * f (t • x)) < 9.854
 rw [en]; by_contra! h
 --> h : 9.854 ≤ ∫ (x : Fin 12 → Space), K (fun x => a * f (t • x)) x + (coulomb nuclei x + nuclearRepulsion nuclei) * (a * f (t • x)) ^ 2
 --> ⊢ False
 have J:=Integrable.of_integral_ne_zero (lt_of_lt_of_le (by norm_num) h).ne'
 --> J : Integrable (fun a_1 => K (fun x => a * f (t • x)) a_1 + (coulomb nuclei a_1 + nuclearRepulsion nuclei) * (a * f (t • a_1)) ^ 2) volume
 have L:=(iK c s).const_mul (t^2)
 --> L : Integrable (fun x => t ^ 2 * K f x) volume
 have O:=I.const_mul (r t)
 --> O : Integrable (fun x => r t * f x ^ 2) volume
 have m:=integral_mono J (((L.add O).comp_smul tp.ne').const_mul (a^2)) (fun x=>by
  --> x : Fin 12 → Space
  --> ⊢ K (fun x => a * f (t • x)) x + (coulomb nuclei x + nuclearRepulsion nuclei) * (a * f (t • x)) ^ 2 ≤ a ^ 2 * ((fun x => t ^ 2 * K f x) + fun x => r t * f x ^ 2) (t • x)
  simp only [k,Pi.add_apply]
  --> ⊢ a ^ 2 * (t ^ 2 * K f (t • x)) + … ≤ a ^ 2 * (t ^ 2 * K f (t • x) + r t * f (t • x) ^ 2)
  by_cases z:f (t•x)=0
  --> z : f (t • x) = 0
  · simp [z]
  --> z : ¬f (t • x) = 0
  have u : (∑i,∑j∈Finset.Iio i,1/‖x i-x j‖)≤∑i:Fin 12,∑j∈Finset.Iio i,t := by
   refine Finset.sum_le_sum fun i _=>Finset.sum_le_sum fun j hj=>div_le_of_le_mul₀ (norm_nonneg _) tp.le ?_
   --> i : Fin 12;  x✝ : i ∈ Finset.univ;  j : Fin 12;  hj : j ∈ Finset.Iio i  ⊢ 1 ≤ t * ‖x i - x j‖
   simpa [←smul_sub,norm_smul,abs_of_pos tp] using d _ z i j (Finset.mem_Iio.1 hj).ne'
  have w : 0≤∑i,W 0 (x i) := Finset.sum_nonneg fun _ _=>Wp _ _
  have e : coulomb nuclei x+nuclearRepulsion nuclei≤r t := by simp only [cou,r]; /-> ⊢ ∑ i, ∑ j < i, 1 / ‖x i - x j‖ - ∑ i, W 0 (x i) + nuclearRepulsion nuclei ≤ ∑ i, ∑ j < i, t + 9.853 -/ linarith [nr.2]
  linarith [mul_le_mul_of_nonneg_right e (sq_nonneg (a*f (t•x)))])
 --> m : ∫ (x : Fin 12 → Space), K (fun x => a * f (t • x)) x + (coulomb nuclei x + nuclearRepulsion nuclei) * (a * f (t • x)) ^ 2 ≤ ∫ (x : Fin 12 → Space), a ^ 2 * ((fun x => t ^ 2 * K f x) + fun x => r t * f x ^ 2) (t • x)
 rw [sc,integral_add' L O,integral_const_mul,integral_const_mul,add_div,mul_div_cancel_right₀ _ N.ne'] at m
 --> m : … ≤ ((t ^ 2 * ∫ (a : Fin 12 → Space), K f a) / ∫ (x : X), f x ^ 2) + r t
 exact (h.trans m).not_gt ht
theorem main : Facts → Claim (-71.298) ∧ ¬Claim (9.854) := by
 intro _
 --> a✝ : Facts
 obtain ⟨f,h,u⟩:=upp
 --> f : (Fin 12 → Space) → ℝ;  h : M.IsState f;  u : M.energy f < 9.854
 have b : (-71.298)∈lowerBounds (M.energy '' {f|M.IsState f}) := by rintro _ ⟨g,k,rfl⟩; /-> g : (Fin 12 → Space) → ℝ;  k : g ∈ {f | M.IsState f}  ⊢ -71.298 ≤ M.energy g -/ exact low g k
 exact ⟨le_csInf ⟨_,f,h,rfl⟩ b,not_le.2 ((csInf_le ⟨_,b⟩ ⟨f,h,rfl⟩).trans_lt u)⟩
end
```
